# Energy of the cluster He₂BH⁺: bounds proved in Lean

## Problem

I want rigorous lower and upper bounds on the ground-state energy of the cluster He₂BH⁺, in hartree. It has 9 electrons, whose total spin is free. The Hamiltonian is the nonrelativistic Coulomb one, with fixed point nuclei, and the energy includes their repulsion. The Lean file below gives their positions in bohr.

## Result

The exact value is between -38.0849 and -30.542. The bounds differ by 20% of the size of the lower one.

## The claim in Lean 4

```lean
import Mathlib

open MeasureTheory

abbrev Space := EuclideanSpace ℝ (Fin 3)

/-- `N` quantum particles: their masses, their potential energy, and a condition on their wave function. -/
structure Particles (N : ℕ) where
  mass : Fin N → ℝ
  potential : (Fin N → Space) → ℝ
  Allowed : ((Fin N → Space) → ℝ) → Prop

def Particles.IsState {N : ℕ} (S : Particles N) (ψ : (Fin N → Space) → ℝ) : Prop :=
  ContDiff ℝ (⊤ : ℕ∞) ψ ∧ HasCompactSupport ψ ∧ S.Allowed ψ ∧ ∫ x, ψ x ^ 2 = 1

noncomputable def kinetic {N : ℕ} (mass : Fin N → ℝ) (ψ : (Fin N → Space) → ℝ)
    (x : Fin N → Space) : ℝ :=
  ∑ i, ∑ k, fderiv ℝ ψ x (Pi.single i (EuclideanSpace.single k 1)) ^ 2 / (2 * mass i)

noncomputable def Particles.energy {N : ℕ} (S : Particles N) (ψ : (Fin N → Space) → ℝ) : ℝ :=
  ∫ x, (kinetic S.mass ψ x + S.potential x * ψ x ^ 2)

noncomputable def Particles.groundEnergy {N : ℕ} (S : Particles N) : ℝ :=
  sInf (S.energy '' {ψ | S.IsState ψ})

/-- The Pauli principle for electrons, of which the first `up` have spin up and the rest spin down. -/
def Pauli {N : ℕ} (up : ℕ) (ψ : (Fin N → Space) → ℝ) : Prop :=
  ∀ i j : Fin N, i ≠ j → (i.val < up ↔ j.val < up) → ∀ x, ψ (x ∘ Equiv.swap i j) = -ψ x

/-- The Coulomb energy of electrons at `x`, among nuclei given as (charge, position). -/
noncomputable def coulomb {N : ℕ} (nuclei : List (ℝ × Space)) (x : Fin N → Space) : ℝ :=
  ∑ i, ((∑ j ∈ Finset.Iio i, 1 / ‖x i - x j‖) - (nuclei.map fun n => n.1 / ‖x i - n.2‖).sum)

/-- The Coulomb repulsion of the nuclei, with each pair counted once. -/
noncomputable def nuclearRepulsion : List (ℝ × Space) → ℝ
  | [] => 0
  | n :: rest => (rest.map fun m => n.1 * m.1 / ‖n.2 - m.2‖).sum + nuclearRepulsion rest

/-- `N` electrons, `up` of them with spin up, among fixed nuclei. -/
noncomputable def molecule (N up : ℕ) (nuclei : List (ℝ × Space)) : Particles N where
  mass _ := 1
  potential x := coulomb nuclei x + nuclearRepulsion nuclei
  Allowed := Pauli up

/-- The same particles, with a further condition on their wave function. -/
def Particles.restrict {N : ℕ} (S : Particles N) (P : ((Fin N → Space) → ℝ) → Prop) : Particles N :=
  { S with Allowed := fun ψ => S.Allowed ψ ∧ P ψ }

/-- The same particles, with `V` added to their potential energy. -/
def Particles.perturb {N : ℕ} (S : Particles N) (V : (Fin N → Space) → ℝ) : Particles N :=
  { S with potential := fun x => S.potential x + V x }

/-- The energy levels, by the min-max principle. They are counted from 0, with multiplicity. -/
noncomputable def Particles.level {N : ℕ} (S : Particles N) (k : ℕ) : ℝ :=
  sInf {E | ∃ ψ : Fin (k + 1) → (Fin N → Space) → ℝ, ∀ c : Fin (k + 1) → ℝ, ∑ a, c a ^ 2 = 1 →
    S.IsState (∑ a, c a • ψ a) ∧ S.energy (∑ a, c a • ψ a) ≤ E}

noncomputable def mean {N : ℕ} (f ψ : (Fin N → Space) → ℝ) : ℝ :=
  ∫ x, f x * ψ x ^ 2

/-- The value of `A` in the ground state, or its least value if there are several: the lower limit of
`A ψ` as the energy of `ψ` tends to the lowest. -/
noncomputable def Particles.groundValue {N : ℕ} (S : Particles N) (A : ((Fin N → Space) → ℝ) → ℝ) : ℝ :=
  sSup {a | ∃ ε > 0, ∀ ψ, S.IsState ψ → S.energy ψ ≤ S.groundEnergy + ε → a ≤ A ψ}

noncomputable def nuclei : List (ℝ × Space) :=
  [(5, !₂[0.412, -1.495, 0]), (1, !₂[-1.817, -2.013, 0]), (2, !₂[-0.061, 2.372, 2.634]),
   (2, !₂[-0.061, 2.372, -2.634])]

noncomputable def quantity : ℝ :=
  (molecule 9 5 nuclei).groundEnergy

def Claim (bound : ℝ) : Prop :=
  bound ≤ quantity
```

## Numerical facts

These assertions were checked in ball arithmetic. The proof assumes them, as the proposition `Facts` about exact real numbers, with their definitions in the namespace `Numerics`. A body of `...` stands for an array in the certificate.

```python
# Left out here: 69 repetitive lines, which define qm_gauss_derivative, qm_gauss_coefficient, qm_boys_down, qm_hermite_coulomb, qm_expansion, qm_product, qm_overlap, qm_slopes, qm_triple, ex, ce, co and more.

@table(45,45,3)
def ov(p: Nat, q: Nat, k: Nat) -> Real:
    return qm_overlap(ex(p),ce(p,k),0,ex(q),ce(q,k),0)
@table(45,45,3)
def pr(p: Nat, q: Nat, k: Nat) -> Real:
    return qm_product(ex(p),ce(p,k),0,ex(q),ce(q,k),0,0)
@table(45,45,3)
def pc(p: Nat, q: Nat, k: Nat) -> Real:
    return (ex(p)*ce(p,k)+ex(q)*ce(q,k))/(ex(p)+ex(q))
def SS(p: Nat, q: Nat) -> Real:
    return prod(ov(p,q,k) for k in range(3))
def att(p: Nat, q: Nat, a: Nat) -> Real:
    return 2*pi/(ex(p)+ex(q))*(pr(p,q,0)*(pr(p,q,1)*(pr(p,q,2)*qm_hermite_coulomb(ex(p)+ex(q),0,0,0,pc(p,q,0)-XX(a,0),pc(p,q,1)-XX(a,1),pc(p,q,2)-XX(a,2)))))
def HH(p: Nat, q: Nat) -> Real:
    return sum(prod(qm_slopes(ex(p),ce(p,j),0,ex(q),ce(q,j),0) if j==k else ov(p,q,j) for j in range(3))/2 for k in range(3))-sum(ZZ(a)*att(p,q,a) for a in range(4))
def GG(p: Nat, q: Nat, r: Nat, s: Nat) -> Real:
    a=ex(p)+ex(q)
    b=ex(r)+ex(s)
    return 2*pi**2*sqrt(pi/(a+b))/(a*b)*(pr(p,q,0)*(pr(p,q,1)*(pr(p,q,2)*(pr(r,s,0)*(pr(r,s,1)*(pr(r,s,2)*qm_hermite_coulomb(a*b/(a+b),0,0,0,pc(p,q,0)-pc(r,s,0),pc(p,q,1)-pc(r,s,1),pc(p,q,2)-pc(r,s,2))))))))
@table(2,5,5)
def WW(s: Nat, i: Nat, j: Nat) -> Real:
    return sum(co(s,j,p)*sum(SS(p,q)*co(s,i,q) for q in range(45)) for p in range(45))-sum(WW(s,k,j)*WW(s,k,i)/WW(s,k,k) for k in range(i))
@table(2,5,45)
def UU(s: Nat, i: Nat, p: Nat) -> Real:
    return (co(s,i,p)-sum(WW(s,k,i)/sqrt(WW(s,k,k))*UU(s,k,p) for k in range(i)))/sqrt(WW(s,i,i))
@table(2,45,45)
def PP(s: Nat, p: Nat, q: Nat) -> Real:
    return sum(UU(s,i,p)*UU(s,i,q) for i in range(5-s))
@table(4,4)
def RR(a: Nat, b: Nat) -> Real:
    return sqrt(sum((XX(a,k)-XX(b,k))**2 for k in range(3))) if a!=b else 0
def NR() -> Real:
    return sum(sum(ZZ(a)*ZZ(b)/sqrt(sum((XX(a,k)-XX(b,k))**2 for k in range(3))) for b in range(a)) for a in range(4))
assert all(0<ex(p) for p in range(45))
assert all(0<WW(s,i,i) for s in range(2) for i in range(5))
assert NR()+sum((PP(0,p,q)+PP(1,p,q))*HH(p,q) for p in range(45) for q in range(45))+sum(((PP(0,p,q)+PP(1,p,q))*(PP(0,r,s)+PP(1,r,s))-PP(0,p,s)*PP(0,q,r)-PP(1,p,s)*PP(1,q,r))*GG(p,q,r,s) for p in range(45) for q in range(45) for r in range(45) for s in range(45))/2 < -30.542

def kn(k: Nat) -> Nat: ...
def cf(a: Nat, k: Nat) -> Real: ...
def wd(i: Nat) -> Real: ...
def qq(k: Nat) -> Real: ...
def vv(k: Nat) -> Real: ...
def zz() -> Real: ...
def ee() -> Real: ...
def mn(a: Nat, f: Nat, i: Nat) -> Real: ...
@table(6002)
def tt(i: Nat) -> Real:
    return (real(i)/1000)**2
@table(5,6001)
def AA(a: Nat, i: Nat) -> Real:
    return sum(cf(a,k)*tt(kn(k)) if i<kn(k) else 0 for k in range(42))
@table(5,6001)
def BB(a: Nat, i: Nat) -> Real:
    return sum(-cf(a,k) if i<kn(k) else 0 for k in range(42))
def sf(m: Real, r: Real) -> Real:
    return 2*m/sqrt(pi)*boys(0,m**2*r**2)
def low(c: Real, i: Nat) -> Real:
    return (c/tt(i+1) if i<6000 else 0) if 0<=c else c/tt(i)
def md(i: Nat) -> Real:
    return (tt(i)+tt(i+1))/2
def hw(i: Nat) -> Real:
    return (tt(i+1)-tt(i))/2
def ca(a: Nat, i: Nat) -> Real:
    return AA(4,i) if a==0 else 0
def cb(a: Nat, i: Nat) -> Real:
    return BB(4,i) if a==0 else 0
def sg(a: Nat, i: Nat) -> Real:
    return 2*AA(a,i)-ZZ(a)+zz()*ca(a,i)**2
@table(4,6001)
def rad(a: Nat, i: Nat) -> Real:
    return low(sg(a,i),i)+3*BB(a,i)+2*zz()*ca(a,i)*cb(a,i)+zz()*cb(a,i)**2*tt(i)
@table(4,6001)
def ym(a: Nat, i: Nat) -> Real:
    return (2*AA(a,i)-ca(a,i)*cb(a,i))+(2*BB(a,i)-cb(a,i)**2)*md(i)
@table(4,6001)
def yr(a: Nat, i: Nat) -> Real:
    return abs(2*BB(a,i)-cb(a,i)**2)*hw(i)
@table(6001)
def ch(i: Nat) -> Real:
    return (abs(AA(4,i)+BB(4,i)*md(i))+abs(BB(4,i))*hw(i))**2
def scr(a: Nat, i: Nat, j: Nat) -> Real:
    return sum(qq(3*a+k)*(erf(1/sqrt(wd(i)+vv(3*a+k))*tt(j+1))/tt(j+1) if j<6000 else 0) for k in range(3))
def cross(a: Nat, i: Nat, j: Nat) -> Real:
    p=-(ym(0,i)*ym(a,j))
    l=tt(i)**2+tt(j)**2-RR(0,a)**2
    h=tt(i+1)**2+tt(j+1)**2-RR(0,a)**2
    m=min(p*l,p*h)
    return (max(-abs(p),min(m/(2*tt(i)*tt(j)),m/(2*tt(i+1)*tt(j+1)))) if 0<i and 0<j and i<6000 and j<6000 else -abs(p))-(yr(0,i)*(abs(ym(a,j))+yr(a,j))+abs(ym(0,i))*yr(a,j))
def part(a: Nat, i: Nat, j: Nat) -> Real:
    return rad(a,j)+scr(a,i,j)-(abs(ym(a,j))+yr(a,j))**2/(2*(1-ch(i)))
def EC() -> Real:
    return sum(qq(a)*sf(1/sqrt(vv(a)+vv(b)),RR(a//3,b//3))*qq(b) for a in range(12) for b in range(12))/2
assert all(kn(k)<=6000 for k in range(42))
assert 0<zz()
assert all(0<=qq(k) and 0<vv(k) for k in range(12))
assert all(0<wd(i) and ch(i)<1 for i in range(6001))
assert all(0<=sg(a,0) for a in range(4))
assert all(a==0 or kn(k)<=1620 or cf(a,k)==0 for a in range(4) for k in range(42))
assert all(b==0 or 5.25<RR(a,b) for a in range(4) for b in range(a))
assert all(a==0 or (i<6000 and tt(i+1)+RR(0,a)<tt(j)) or (j<6000 and tt(j+1)+RR(0,a)<tt(i)) or (i<6000 and j<6000 and tt(i+1)+tt(j+1)<RR(0,a)) or mn(a,0 if j<1620 else 1,i)<=part(a,i,j)+2*cross(a,i,j)/(2*(1-ch(i))) for i in range(6001) for j in range(6001) for a in range(4))
assert all(b+c==0 or ee()<=part(0,i,i)-1/sqrt(2*pi*wd(i))-zz()**2*ch(i)/8-BB(4,i)**2/2+mn(1,a,i)+mn(2,b,i)+mn(3,c,i) for i in range(6001) for a in range(2) for b in range(2) for c in range(2))
assert -38.0849<=9*ee()-3*zz()**2/4-EC()+NR()
```

The certificate's arrays, by value or by size: ex: 45; ce: 45 × 3; co: 2 × 5 × 45; kn: 42; cf: 5 × 42; wd: 6001; qq: 12; vv: 12; zz = 4.723405534298152; ee = -1.3843312041498266; mn: 4 × 2 × 6001.

## Proof

Comments that start with `-->` or `/->` are Lean's own output: what is new in the first goal and its hypotheses before the next tactic, apart from very long entries. In them, … is a subterm that hasn't changed since that goal or hypothesis was last shown.

```lean
-- Left out here: 1322 repetitive declarations (Config, unit, unitOf, …, nu).
section
noncomputable section
namespace My
open QM Numerics Finset
lemma nuc : nuclei = nucleiOf 4 ZZ XX := by rfl
def bs (p:ℕ) := gto (ex p) (.toLp 2 fun k => ce p k) (fun _ => 0)
lemma upper (h:Up.Facts) : quantity < -30.542 := by
  obtain ⟨h1,h2,h3,-⟩ := h
  --> h1 : ∀ p < 45, 0 < ex p;  h2 : ∀ s < 2, ∀ i < 5, 0 < WW s i i
  --> h3 : NR + ∑ p ∈ range 45, ∑ q ∈ range 45, (PP 0 p q + PP 1 p q) * HH p q + (∑ p ∈ range 45, ∑ q ∈ range 45, ∑ r ∈ range 45, ∑ s ∈ range 45, ((PP 0 p q + PP 1 p q) * (PP 0 r s + PP 1 r s) - PP 0 p s * PP 0 q r - PP 1 p s * PP 1 q r) * GG p q r s) / 2 < -30.542
  have hb : ∀ p<45, Trial (bs p) := fun p hp => by
    --> p : ℕ;  hp : p < 45  ⊢ Trial (bs p)
    have := h1 p hp
    --> this : 0 < ex p
    unfold bs; /-> ⊢ Trial (gto (ex p) (WithLp.toLp 2 fun k => ce p ↑k) fun x => 0) -/ fun_prop (disch := assumption)
  have pp {p q} (a:p<45) (b:q<45) := add_pos (h1 p a) (h1 q b)
  --> pp : ∀ {p q : ℕ}, p < 45 → q < 45 → 0 < ex p + ex q
  have o (s n) (hs:s<2) (hn:n≤5) : Orbitals n (combine 45 bs (UU s)) :=
    orbitals_of_gramSchmidt hb SS (co s) (WW s) (fun p a q b => by
      --> s n : ℕ;  hs : s < 2;  hn : n ≤ 5;  p : ℕ;  a : p < 45;  q : ℕ;  b : q < 45
      --> ⊢ ∫ (y : Space), bs p y * bs q y = SS p q
      unfold bs; rw [gto_overlap (pp a b),SS,prod_range]; /-> ⊢ ∏ k, qm_overlap (ex p) ((WithLp.toLp 2 fun k => ce p ↑k).ofLp k) 0 (ex q) ((WithLp.toLp 2 fun k => ce q ↑k).ofLp k) 0 = ∏ i, ov p q ↑i -/ rfl)
      (fun j _ i _ => by rw [WW]) (fun i p => by rw [UU]) (fun i hi => h2 s hs i (by omega))
  have a := o 0 5 (by omega) le_rfl
  --> a : Orbitals 5 (combine 45 bs (UU 0))
  have b := o 1 4 (by omega) (by omega)
  --> b : Orbitals 4 (combine 45 bs (UU 1))
  obtain ⟨t,p,n⟩ := occupy_spec (N:=9) a b rfl
  --> t : Trial (occupy 9 5 (combine 45 bs (UU 0)) (combine 45 bs (UU 1)))
  --> p : Pauli 5 (occupy 9 5 (combine 45 bs (UU 0)) (combine 45 bs (UU 1)))
  --> n : ∫ (x : Config 9), occupy 9 5 (combine 45 bs (UU 0)) (combine 45 bs (UU 1)) x ^ 2 = 1
  apply (regular_molecule 9 5 nuclei).groundEnergy_lt ((smoothable_pauli 5).admits t p)
  --> ⊢ (molecule 9 5 nuclei).energy (occupy 9 5 (combine 45 bs (UU 0)) (combine 45 bs (UU 1))) < -30.542 * ∫ (x : Config 9), occupy 9 5 (combine 45 bs (UU 0)) (combine 45 bs (UU 1)) x ^ 2
  rw [n,mul_one,←form_self,(elements_molecule 9 5 nuclei).density hb (P:=PP 0) (Q:=PP 1) a b rfl (fun _ _=>rfl) (fun _ _=>rfl)]
  --> ⊢ nuclearRepulsion nuclei + ∑ p ∈ range 45, ∑ q ∈ range 45, (PP 0 p q + PP 1 p q) * form₁ (fun y => -(List.map (fun n => n.1 / ‖y - n.2‖) nuclei).sum) (bs p) (bs q) + (∑ p ∈ range 45, ∑ q ∈ range 45, ∑ r ∈ range 45, ∑ s ∈ range 45, ((PP 0 p q + PP 1 p q) * (PP 0 r s + PP 1 r s) - PP 0 p s * PP 0 q r - PP 1 p s * PP 1 q r) * ∫ (y : Space) (z : Space), (bs p * bs q) y * (bs r * bs s) z / ‖y - z‖) / 2 < -30.542
  refine lt_of_eq_of_lt (congrArg₂ (·+·) (congrArg₂ (·+·) ?_ ?_) (congrArg (·/(2:ℝ)) ?_)) h3
  --> ⊢ nuclearRepulsion nuclei = NR
  · rw [nuc,nuclearRepulsion_nucleiOf]; /-> ⊢ ∑ a ∈ range 4, ∑ b ∈ range a, ZZ a * ZZ b / √(∑ k ∈ range 3, (XX a k - XX b k) ^ 2) = NR -/ rfl
  --> ⊢ … = ∑ p ∈ range 45, ∑ q ∈ range 45, (PP 0 p q + PP 1 p q) * HH p q
  · refine sum_congr rfl fun p a => sum_congr rfl fun q b => congrArg _ ?_
    --> p : ℕ;  a : p ∈ range 45;  q : ℕ;  b : q ∈ range 45
    --> ⊢ form₁ (fun y => -(List.map (fun n => n.1 / ‖y - n.2‖) nuclei).sum) (bs p) (bs q) = HH p q
    rw [mem_range] at a b
    --> a : p < 45;  b : q < 45
    have ta := hb p a
    --> ta : Trial (bs p)
    have tb := hb q b
    --> tb : Trial (bs q)
    have e (c) : ∫ x, 1/‖x-nu c‖*(bs p x*bs q x) = att p q c := by
      unfold bs; rw [gto_coulomb (pp a b)]
      --> ⊢ (2 * Real.pi / (ex p + ex q) * hermiteSum (ex p) (WithLp.toLp 2 fun k => ce p ↑k) (fun x => 0) (ex q) (WithLp.toLp 2 fun k => ce q ↑k) (fun x => 0) fun t => hermiteCoulomb 0 (ex p + ex q) t (productCentre (ex p) (WithLp.toLp 2 fun k => ce p ↑k) (ex q) (WithLp.toLp 2 fun k => ce q ↑k) - nu c)) = att p q c
      simp only [hermiteSum,zero_add,sum_range_one,hermiteCoulomb_eq]; rfl
    simp only [nuc,sum_nucleiOf]
    --> ⊢ form₁ (fun y => -∑ x ∈ range 4, ZZ x / ‖y - !₂[XX x 0, XX x 1, XX x 2]‖) (bs p) (bs q) = HH p q
    rw [form₁_eq (by fun_prop) ta tb,HH,sub_eq_add_neg]
    --> ⊢ ∑ k, (∫ (x : Space), pd (unit k) (bs p) x * pd (unit k) (bs q) x) / 2 + ∫ (x : Space), (-∑ x_1 ∈ range 4, ZZ x_1 / ‖x - !₂[XX x_1 0, XX x_1 1, XX x_1 2]‖) * (bs p x * bs q x) = ∑ k ∈ range 3, (∏ j ∈ range 3, if j = k then qm_slopes (ex p) (ce p j) 0 (ex q) (ce q j) 0 else ov p q j) / 2 + -∑ a ∈ range 4, ZZ a * att p q a
    refine congrArg₂ (·+·) ?_ ?_
    --> ⊢ ∑ k, (∫ (x : Space), pd (unit k) (bs p) x * pd (unit k) (bs q) x) / 2 = ∑ k ∈ range 3, (∏ j ∈ range 3, if j = k then qm_slopes (ex p) (ce p j) 0 (ex q) (ce q j) 0 else ov p q j) / 2
    · simp only [bs,gto_slopes (pp a b),sum_range,prod_range,Fin.val_inj]; /-> ⊢ ∑ x, (∏ x_1, if x_1 = x then qm_slopes (ex p) (ce p ↑x_1) 0 (ex q) (ce q ↑x_1) 0 else qm_overlap (ex p) (ce p ↑x_1) 0 (ex q) (ce q ↑x_1) 0) / 2 = ∑ x, (∏ x_1, if x_1 = x then qm_slopes (ex p) (ce p ↑x_1) 0 (ex q) (ce q ↑x_1) 0 else ov p q ↑x_1) / 2 -/ rfl
    --> ⊢ … = -∑ a ∈ range 4, ZZ a * att p q a
    · simp only [←e,←integral_const_mul]
      --> ⊢ … = -∑ x ∈ range 4, ∫ (a : Space), ZZ x * (1 / ‖a - nu x‖ * (bs p a * bs q a))
      rw [←integral_finsetSum _ (fun _ _ => by fun_prop),←integral_neg]
      --> ⊢ … = ∫ (a : Space), -∑ i ∈ range 4, ZZ i * (1 / ‖a - nu i‖ * (bs p a * bs q a))
      simp only [neg_mul,sum_mul,nu,div_eq_mul_inv,one_mul,mul_assoc]
  --> ⊢ ∑ p ∈ range 45, … = ∑ p ∈ range 45, ∑ q ∈ range 45, ∑ r ∈ range 45, ∑ s ∈ range 45, ((PP 0 p q + PP 1 p q) * (PP 0 r s + PP 1 r s) - PP 0 p s * PP 0 q r - PP 1 p s * PP 1 q r) * GG p q r s
  · refine sum_congr rfl fun p a => sum_congr rfl fun q b => sum_congr rfl fun r c => sum_congr rfl fun s d => congrArg _ ?_
    --> p : ℕ;  a : p ∈ range 45;  q : ℕ;  b : q ∈ range 45;  r : ℕ;  c : r ∈ range 45;  s : ℕ
    --> d : s ∈ range 45
    --> ⊢ ∫ (y : Space) (z : Space), (bs p * bs q) y * (bs r * bs s) z / ‖y - z‖ = GG p q r s
    rw [mem_range] at a b c d
    --> a : p < 45;  b : q < 45;  c : r < 45;  d : s < 45
    simp only [Pi.mul_apply,bs]
    --> ⊢ ∫ (y : Space) (z : Space), gto (ex p) (WithLp.toLp 2 fun k => ce p ↑k) (fun x => 0) y * gto (ex q) (WithLp.toLp 2 fun k => ce q ↑k) (fun x => 0) y * (gto (ex r) (WithLp.toLp 2 fun k => ce r ↑k) (fun x => 0) z * gto (ex s) (WithLp.toLp 2 fun k => ce s ↑k) (fun x => 0) z) / ‖y - z‖ = GG p q r s
    rw [gto_repulsion (pp a b) (pp c d)]
    simp [hermiteSum,hermiteCoulomb_eq,GG,pr,pc,productCentre]

lemma onebody {c v u:Space→ℝ} {F G:Fin 3→Space→ℝ} {z e:ℝ} (R:Space) (hz:0<z) (hc:Tempered c) (hv:Weight v) (hu:Test u)
  (hF:∀ k,WeakDeriv (unit k) (F k) (G k))
  (h:∀ᵐ x, c x^2<1 ∧ e ≤ v x+z*c x^2/‖x-R‖-z^2*c x^2/8+∑ k,(G k x-pd (unit k) c x^2/2-(2*F k x-c x*pd (unit k) c x)^2/(2*(1-c x^2)))) :
  e*∫ x,u x^2 ≤ form₁ v u u+3*z^2/8*(∫ x,(hydrogenState z (0,0,0) (x-R)*c x)*u x)^2 := by
  have ht := trial_hydrogenState (n:=1) (q:=(0,0,0)) hz (by decide)
  --> ht : Trial (hydrogenState z (0, 0, 0))
  have H := Trial.le_form₁ (f:=fun x=>c x*u x) (v:=fun x=> -z/‖x-R‖) (s:=range 1) (u:=fun _ x=>hydrogenState z (0,0,0) (x-R)) (c:=fun _=>3*z^2/8) (e:= -z^2/8) (by fun_prop) (by fun_prop) (fun _ _=>by fun_prop) (fun g hg=>by
    --> g : Space → ℝ;  hg : Test g
    --> ⊢ (-z ^ 2 / 8 * ∫ (x : Space), g x ^ 2) - ∑ a ∈ range 1, 3 * z ^ 2 / 8 * (∫ (x : Space), hydrogenState z (0, 0, 0) (x - R) * g x) ^ 2 ≤ form₁ (fun x => -z / ‖x - R‖) g g
    refine le_trans (le_of_eq ?_) (hydrogen_gap hz R hg)
    --> ⊢ … = (-z ^ 2 / 8 * ∫ (x : Space), g x ^ 2) - 3 * z ^ 5 / (8 * Real.pi) * (∫ (x : Space), Real.exp (-z * ‖x - R‖) * g x) ^ 2
    simp only [sum_range_one,hydrogenState_zero hz,mul_assoc,integral_const_mul,mul_pow]
    --> ⊢ … - 3 * z ^ 2 / 8 * (√(z ^ 3 / Real.pi) ^ 2 * (∫ (a : Space), Real.exp (-z * ‖a - R‖) * g a) ^ 2) = …
    rw [Real.sq_sqrt (by positivity)]; /-> ⊢ … - 3 * z ^ 2 / 8 * (z ^ 3 / Real.pi * …) = … -/ ring)
  --> H : (-z ^ 2 / 8 * ∫ (x : Space), (c x * u x) ^ 2) - ∑ a ∈ range 1, 3 * z ^ 2 / 8 * (∫ (x : Space), hydrogenState z (0, 0, 0) (x - R) * (c x * u x)) ^ 2 ≤ form₁ (fun x => -z / ‖x - R‖) (fun x => c x * u x) fun x => c x * u x
  have w1 := fun k=>(hF k).1
  --> w1 : ∀ (k : Fin 3), Weight (F k)
  have w2 := fun k=>(hF k).2
  --> w2 : ∀ (k : Fin 3), Weight (G k)
  have u2 : Test fun x=>u x^2 := by fun_prop
  have I : ∫ x,∑ k,(F k x*pd (unit k) (fun x=>u x^2) x+G k x*u x^2)=0 := by
    rw [integral_finsetSum _ (fun _ _=>by fun_prop)]
    --> ⊢ ∑ i, ∫ (a : Space), F i a * pd (unit i) (fun x => u x ^ 2) a + G i a * u a ^ 2 = 0
    refine sum_eq_zero fun k _=>?_
    --> k : Fin 3;  x✝ : k ∈ univ
    --> ⊢ ∫ (a : Space), F k a * pd (unit k) (fun x => u x ^ 2) a + G k a * u a ^ 2 = 0
    rw [integral_add (by fun_prop) (by fun_prop),(hF k).3 _ u2]; /-> ⊢ (-∫ (x : Space), G k x * u x ^ 2) + ∫ (a : Space), G k a * u a ^ 2 = 0 -/ ring
  have cu : Trial fun x=>c x*u x := by fun_prop
  have J : (∫ x,e*u x^2)+(∫ x,z^2/8*(c x*u x)^2)+form₁ (fun x=> -z/‖x-R‖) (fun x=>c x*u x) (fun x=>c x*u x) ≤ form₁ v u u+∫ x,∑ k,(F k x*pd (unit k) (fun x=>u x^2) x+G k x*u x^2) := by
    unfold form₁
    --> ⊢ … + ∫ (x : Space), ∑ k, pd (unit k) (fun x => c x * u x) x * pd (unit k) (fun x => c x * u x) x / 2 + (fun x => -z / ‖x - R‖) x * ((fun x => c x * u x) x * (fun x => c x * u x) x) ≤ (∫ (x : Space), ∑ k, pd (unit k) u x * pd (unit k) u x / 2 + v x * (u x * u x)) + …
    iterate 3 rw [←integral_add (by fun_prop) (by fun_prop)]
    --> ⊢ ∫ (a : Space), e * u a ^ 2 + z ^ 2 / 8 * (c a * u a) ^ 2 + (∑ k, pd (unit k) (fun x => c x * u x) a * pd (unit k) (fun x => c x * u x) a / 2 + (fun x => -z / ‖x - R‖) a * ((fun x => c x * u x) a * (fun x => c x * u x) a)) ≤ ∫ (a : Space), ∑ k, pd (unit k) u a * pd (unit k) u a / 2 + v a * (u a * u a) + ∑ k, (F k a * pd (unit k) (fun x => u x ^ 2) a + G k a * u a ^ 2)
    refine integral_mono_ae (by fun_prop) (by fun_prop) ?_
    --> ⊢ (fun a => …) ≤ᵐ[volume] fun a => …
    filter_upwards [h,hc.ae_differentiableAt (E:=Space)] with x ⟨a,b⟩ d
    --> x : Space;  a : c x ^ 2 < 1
    --> b : e ≤ v x + z * c x ^ 2 / ‖x - R‖ - z ^ 2 * c x ^ 2 / 8 + ∑ k, (G k x - pd (unit k) c x ^ 2 / 2 - (2 * F k x - c x * pd (unit k) c x) ^ 2 / (2 * (1 - c x ^ 2)))
    --> d : DifferentiableAt ℝ c x
    --> ⊢ e * u x ^ 2 + z ^ 2 / 8 * (c x * u x) ^ 2 + (∑ k, pd (unit k) (fun x => c x * u x) x * pd (unit k) (fun x => c x * u x) x / 2 + -z / ‖x - R‖ * (c x * u x * (c x * u x))) ≤ ∑ k, pd (unit k) u x * pd (unit k) u x / 2 + v x * (u x * u x) + ∑ k, (F k x * pd (unit k) (fun x => u x ^ 2) x + G k x * u x ^ 2)
    have D : 0<1-c x^2 := by linarith
    have Q (y p:ℝ) : 0≤(1-c x^2)/2*p^2+y*p*u x+y^2/(2*(1-c x^2))*u x^2 := by
      have : 0≤((1-c x^2)*p+y*u x)^2/(2*(1-c x^2)) := by positivity
      refine this.trans_eq ?_
      --> ⊢ ((1 - c x ^ 2) * p + y * u x) ^ 2 / (2 * (1 - c x ^ 2)) = …
      field_simp; /-> ⊢ ((1 - c x ^ 2) * p + y * u x) ^ 2 = (1 - c x ^ 2) * p * ((1 - c x ^ 2) * p + y * u x * 2) + y ^ 2 * u x ^ 2 -/ ring
    have q (k) := Q (2*F k x-c x*pd (unit k) c x) (pd (unit k) u x)
    --> q : ∀ (k : Fin 3), 0 ≤ (1 - c x ^ 2) / 2 * pd (unit k) u x ^ 2 + (2 * F k x - c x * pd (unit k) c x) * pd (unit k) u x * u x + (2 * F k x - c x * pd (unit k) c x) ^ 2 / (2 * (1 - c x ^ 2)) * u x ^ 2
    have b := mul_le_mul_of_nonneg_right b (sq_nonneg (u x))
    --> b : e * u x ^ 2 ≤ (… + …) * u x ^ 2
    simp only [pd_mul d (hu.differentiable x),pd_pow (hu.differentiable x),Fin.sum_univ_three,Nat.cast_ofNat,Nat.reduceSub] at b ⊢
    --> b : e * u x ^ 2 ≤ (… + (G 0 x - pd (unit 0) c x ^ 2 / 2 - (2 * F 0 x - c x * pd (unit 0) c x) ^ 2 / (2 * (1 - c x ^ 2)) + (G 1 x - pd (unit 1) c x ^ 2 / 2 - (2 * F 1 x - c x * pd (unit 1) c x) ^ 2 / (2 * (1 - c x ^ 2))) + (G 2 x - pd (unit 2) c x ^ 2 / 2 - (2 * F 2 x - c x * pd (unit 2) c x) ^ 2 / (2 * (1 - c x ^ 2))))) * u x ^ 2
    --> ⊢ (long)
    linear_combination b+q 0+q 1+q 2
  rw [I,integral_const_mul,integral_const_mul] at J
  --> J : (((e * ∫ (a : Space), u a ^ 2) + z ^ 2 / 8 * ∫ (a : Space), (c a * u a) ^ 2) + …) ≤ form₁ v u u + 0
  simp only [sum_range_one,mul_assoc] at H ⊢
  --> H : (-z ^ 2 / 8 * ∫ (x : Space), (c x * u x) ^ 2) - 3 * z ^ 2 / 8 * (∫ (x : Space), hydrogenState z (0, 0, 0) (x - R) * (c x * u x)) ^ 2 ≤ form₁ (fun x => -z / ‖x - R‖) (fun x => c x * u x) fun x => c x * u x
  --> ⊢ e * ∫ (x : Space), u x ^ 2 ≤ form₁ v u u + 3 * z ^ 2 / 8 * (∫ (x : Space), hydrogenState z (0, 0, 0) (x - R) * (c x * u x)) ^ 2
  linarith
end My
end
end

-- Module Lo
def Lo.Facts : Prop :=
  (∀ «k» : ℕ, «k» < (42 : ℕ) → ((Numerics.«kn» «k») ≤ (6000 : ℕ))) ∧
  ((0 : ℝ) < (Numerics.«zz»)) ∧
  (∀ «k» : ℕ, «k» < (12 : ℕ) → (((0 : ℝ) ≤ (Numerics.«qq» «k»)) ∧ ((0 : ℝ) < (Numerics.«vv» «k»)))) ∧
  (∀ «i» : ℕ, «i» < (6001 : ℕ) → (((0 : ℝ) < (Numerics.«wd» «i»)) ∧ … (the rest restates the numerics in Lean)
section
noncomputable section
namespace My
open QM Numerics Finset
def ix (r:ℝ) : ℕ := min ⌊√r*1000⌋₊ 6000
lemma ixl (r) : ix r<6001 := by unfold ix; omega
lemma t0 (i) : 0 ≤ tt i := sq_nonneg _
lemma tp {i} (h:0 < i) : 0<tt i := by unfold tt; /-> ⊢ 0 < (↑i / 1000) ^ 2 -/ positivity
variable {r s:ℝ} {a:ℕ}
lemma ixi (h:0 ≤ r) {k} (hk:k ≤ 6000) : k ≤ ix r ↔ tt k ≤ r := by
  rw [ix,le_min_iff,and_iff_left hk,Nat.le_floor_iff (by positivity),←div_le_iff₀ (by norm_num),Real.le_sqrt (by positivity) h]; /-> ⊢ (↑k / 1000) ^ 2 ≤ r ↔ tt k ≤ r -/ rfl
lemma tl (h:0 ≤ r) : tt (ix r) ≤ r := (ixi h (min_le_right _ _)).1 le_rfl
lemma th (h:0 ≤ r) (k:ix r<6000) : r ≤ tt (ix r+1) := le_of_not_ge fun e=>by
  --> ⊢ False
  have := (ixi h (k:=ix r+1) k).2 e
  --> this : ix r + 1 ≤ ix r
  omega
lemma slowix (f:ℕ→Space→ℝ) (h:∀ i,Slow (f i)) (R:Space) : Slow fun x=>f (ix ‖x-R‖) x := by
  have m : Measurable fun x:Space=>ix ‖x-R‖ := (Measurable.nat_floor (by fun_prop)).min measurable_const
  let g (i:ℕ) (x:Space) : ℝ := if ix ‖x-R‖=i then 1 else 0
  have k (i) : Slow (g i) := Slow.of_bounded (Measurable.ite (m (measurableSet_singleton i)) measurable_const measurable_const) 1 (fun x=>by simp only [g]; /-> i : ℕ;  x : Space  ⊢ |if ix ‖x - R‖ = i then 1 else 0| ≤ 1 -/ split_ifs <;> simp)
  have : Slow fun x=>∑ i∈range 6001,g i x*f i x := by clear_value g; fun_prop
  simpa only [g,ite_mul,one_mul,zero_mul,sum_ite_eq,mem_range,ixl,if_true] using this
def ff (a:ℕ) (r:ℝ) := ∑ k∈range 42,cf a k*max (tt (kn k)-r) 0
lemma fe (h:Lo.Facts) (a) (hr:0 ≤ r) : ff a r=AA a (ix r)+BB a (ix r)*r := by
  rw [ff,AA,BB,sum_mul,←sum_add_distrib]
  --> ⊢ ∑ k ∈ range 42, cf a k * max (tt (kn k) - r) 0 = ∑ x ∈ range 42, ((if ix r < kn x then cf a x * tt (kn x) else 0) + (if ix r < kn x then -cf a x else 0) * r)
  refine sum_congr rfl fun k hk=>?_
  --> k : ℕ;  hk : k ∈ range 42
  --> ⊢ cf a k * max (tt (kn k) - r) 0 = (if ix r < kn k then cf a k * tt (kn k) else 0) + (if ix r < kn k then -cf a k else 0) * r
  simp only [←not_le,ixi hr (h.1 k (mem_range.1 hk))]
  --> ⊢ cf a k * max (tt (kn k) - r) 0 = (if ¬tt (kn k) ≤ r then cf a k * tt (kn k) else 0) + (if ¬tt (kn k) ≤ r then -cf a k else 0) * r
  split_ifs with c
  --> c : tt (kn k) ≤ r  ⊢ cf a k * max (tt (kn k) - r) 0 = 0 + 0 * r
  · rw [max_eq_right (by linarith)]; /-> ⊢ cf a k * 0 = 0 + 0 * r -/ ring
  --> c : ¬tt (kn k) ≤ r  ⊢ cf a k * max (tt (kn k) - r) 0 = cf a k * tt (kn k) + -cf a k * r
  · rw [max_eq_left (by linarith)]; /-> ⊢ cf a k * (tt (kn k) - r) = cf a k * tt (kn k) + -cf a k * r -/ ring
lemma fd (h:Lo.Facts) (a) (hr:0 ≤ r) (n:r∉Set.range tt) : HasDerivAt (ff a) (BB a (ix r)) r := by
  unfold ff BB
  --> ⊢ HasDerivAt (fun r => ∑ k ∈ range 42, cf a k * max (tt (kn k) - r) 0) (∑ k ∈ range 42, if ix r < kn k then -cf a k else 0) r
  refine HasDerivAt.fun_sum fun k hk=>?_
  --> k : ℕ;  hk : k ∈ range 42
  --> ⊢ HasDerivAt (fun r => cf a k * max (tt (kn k) - r) 0) (if ix r < kn k then -cf a k else 0) r
  simp only [←not_le,ixi hr (h.1 k (mem_range.1 hk))]
  --> ⊢ HasDerivAt (fun r => cf a k * max (tt (kn k) - r) 0) (if ¬tt (kn k) ≤ r then -cf a k else 0) r
  split_ifs with c
  --> c : tt (kn k) ≤ r  ⊢ HasDerivAt (fun r => cf a k * max (tt (kn k) - r) 0) 0 r
  · refine (hasDerivAt_const r (0:ℝ)).congr_of_eventuallyEq ?_
    --> ⊢ (fun r => cf a k * max (tt (kn k) - r) 0) =ᶠ[nhds r] fun x => 0
    filter_upwards [lt_mem_nhds (lt_of_le_of_ne c fun e=>n ⟨_,e⟩)] with x hx
    --> x : ℝ;  hx : tt (kn k) < x  ⊢ cf a k * max (tt (kn k) - x) 0 = 0
    simp [hx.le]
  --> c : ¬tt (kn k) ≤ r  ⊢ HasDerivAt (fun r => cf a k * max (tt (kn k) - r) 0) (-cf a k) r
  · have := ((hasDerivAt_id r).const_sub (tt (kn k))).const_mul (cf a k)
    --> this : HasDerivAt (fun y => cf a k * (tt (kn k) - id y)) (cf a k * -1) r
    rw [mul_neg_one] at this
    --> this : HasDerivAt (fun y => cf a k * (tt (kn k) - id y)) (-cf a k) r
    refine this.congr_of_eventuallyEq ?_
    --> ⊢ (fun r => cf a k * max (tt (kn k) - r) 0) =ᶠ[nhds r] fun y => cf a k * (tt (kn k) - id y)
    filter_upwards [gt_mem_nhds (not_le.1 c)] with x hx
    --> x : ℝ;  hx : x < tt (kn k)  ⊢ cf a k * max (tt (kn k) - x) 0 = cf a k * (tt (kn k) - id x)
    simp [hx.le]
lemma bz (h:Lo.Facts) (a) {i} (hi:¬i<6000) : BB a i=0 :=
  sum_eq_zero fun k hk=>if_neg (by have := h.1 k (mem_range.1 hk); /-> this : kn k ≤ 6000  ⊢ ¬i < kn k -/ omega)
lemma lin (hr:0 ≤ r) (p q:ℝ) (h:¬ix r<6000→q=0) : |p+q*r-(p+q*md (ix r))| ≤ |q| *hw (ix r) := by
  by_cases c:ix r<6000
  --> c : ix r < 6000
  · rw [add_sub_add_left_eq_sub,←mul_sub,abs_mul]
    --> ⊢ |q| * |r - md (ix r)| ≤ |q| * hw (ix r)
    gcongr
    --> ⊢ |r - md (ix r)| ≤ hw (ix r)
    rw [abs_le,md,hw]; /-> ⊢ -((tt (ix r + 1) - tt (ix r)) / 2) ≤ r - (tt (ix r) + tt (ix r + 1)) / 2 ∧ r - (tt (ix r) + tt (ix r + 1)) / 2 ≤ (tt (ix r + 1) - tt (ix r)) / 2 -/ constructor <;> linarith [tl hr,th hr c]
  --> c : ¬ix r < 6000
  · simp [h c]
def yy (a:ℕ) (r:ℝ) := (2*AA a (ix r)-ca a (ix r)*cb a (ix r))+(2*BB a (ix r)-cb a (ix r)^2)*r
lemma yb (h:Lo.Facts) (a) (hr:0 ≤ r) : |yy a r-ym a (ix r)| ≤ yr a (ix r) := lin hr _ _ fun c=>by simp [cb,bz h _ c]
lemma ab {x m d:ℝ} (h:|x-m| ≤ d) : |x| ≤ |m|+d := by linarith [abs_sub_abs_le_abs_sub x m]
lemma sb {x m d:ℝ} (h:|x-m| ≤ d) : x^2 ≤ (|m|+d)^2 := by rw [←sq_abs x]; gcongr; exact ab h
lemma cbd (h:Lo.Facts) (hr:0 ≤ r) : ff 4 r^2 ≤ ch (ix r) := by rw [fe h 4 hr]; /-> ⊢ (AA 4 (ix r) + BB 4 (ix r) * r) ^ 2 ≤ ch (ix r) -/ exact sb (lin hr _ _ (bz h 4))
lemma c1 (h:Lo.Facts) (r) : ch (ix r)<1 := (h.2.2.2.1 _ (ixl r)).2
lemma dp (h:Lo.Facts) (r) : 0<2*(1-ch (ix r)) := by linarith [c1 h r]
def sc (a i:ℕ) (r:ℝ) := ∑ k∈range 3,qq (3*a+k)*softCoulomb (1/√(wd i+vv (3*a+k))) r
def pt (a i:ℕ) (r:ℝ) := BB a (ix r)+(2*ff a r-ZZ a+zz*(ca a (ix r)+cb a (ix r)*r)^2)/r+sc a i r-yy a r^2/(2*(1-ch i))
lemma pb (h:Lo.Facts) (ha:a<4) (s) (hr:0<r) : part a (ix s) (ix r) ≤ pt a (ix s) r := by
  refine sub_le_sub (add_le_add ?_ ?_) (div_le_div_of_nonneg_right (sb (yb h a hr.le)) (dp h s).le)
  --> ⊢ rad a (ix r) ≤ BB a (ix r) + (2 * ff a r - ZZ a + zz * (ca a (ix r) + cb a (ix r) * r) ^ 2) / r
  · have l : low (sg a (ix r)) (ix r) ≤ sg a (ix r)/r := by
      unfold low; split_ifs with c d
      --> c : 0 ≤ sg a (ix r);  d : ix r < 6000  ⊢ sg a (ix r) / tt (ix r + 1) ≤ sg a (ix r) / r
      · exact div_le_div_of_nonneg_left c hr (th hr.le d)
      --> c : 0 ≤ sg a (ix r);  d : ¬ix r < 6000  ⊢ 0 ≤ sg a (ix r) / r
      · positivity
      --> c : ¬0 ≤ sg a (ix r)  ⊢ sg a (ix r) / tt (ix r) ≤ sg a (ix r) / r
      · have : 0 < ix r := Nat.pos_of_ne_zero fun e=>c (by rw [e]; /-> e : ix r = 0  ⊢ 0 ≤ sg a 0 -/ exact h.2.2.2.2.1 a ha)
        rw [div_le_div_iff₀ (tp this) hr]; /-> ⊢ sg a (ix r) * r ≤ sg a (ix r) * tt (ix r) -/ nlinarith [tl hr.le]
    have z := h.2.1
    --> z : 0 < zz
    calc _  ≤  sg a (ix r)/r+3*BB a (ix r)+2*zz*ca a (ix r)*cb a (ix r)+zz*cb a (ix r)^2*r := by unfold rad; gcongr; /-> ⊢ tt (ix r) ≤ r -/ exact tl hr.le
      _ = _ := by rw [fe h a hr.le,sg]; field_simp; /-> ⊢ 2 * AA a (ix r) - ZZ a + zz * ca a (ix r) ^ 2 + r * 3 * BB a (ix r) + 2 * zz * ca a (ix r) * r * cb a (ix r) + zz * r ^ 2 * cb a (ix r) ^ 2 = r * BB a (ix r) + (2 * (AA a (ix r) + r * BB a (ix r)) - ZZ a + zz * (ca a (ix r) + r * cb a (ix r)) ^ 2) -/ ring
  --> ⊢ scr a (ix s) (ix r) ≤ sc a (ix s) r
  · refine sum_le_sum fun k hk=>mul_le_mul_of_nonneg_left ?_ (h.2.2.1 _ (by rw [mem_range] at hk; omega)).1
    --> k : ℕ;  hk : k ∈ range 3
    --> ⊢ (if ix r < 6000 then erf (1 / √(wd (ix s) + vv (3 * a + k)) * tt (ix r + 1)) / tt (ix r + 1) else 0) ≤ softCoulomb (1 / √(wd (ix s) + vv (3 * a + k))) r
    split_ifs with c
    --> c : ix r < 6000
    --> ⊢ erf (1 / √(wd (ix s) + vv (3 * a + k)) * tt (ix r + 1)) / tt (ix r + 1) ≤ softCoulomb (1 / √(wd (ix s) + vv (3 * a + k))) r
    · rw [←softCoulomb_eq_erf _ (tp (Nat.succ_pos _)).ne']
      --> ⊢ softCoulomb (1 / √(wd (ix s) + vv (3 * a + k))) (tt (ix r).succ) ≤ …
      refine mul_le_mul_of_nonneg_left (intervalIntegral.integral_mono_on (by positivity) (Continuous.intervalIntegrable (by fun_prop) _ _) (Continuous.intervalIntegrable (by fun_prop) _ _) fun t _=>?_) (by positivity)
      --> t : ℝ;  x✝ : t ∈ Set.Icc 0 (1 / √(wd (ix s) + vv (3 * a + k)))
      --> ⊢ Real.exp (-t ^ 2 * tt (ix r).succ ^ 2) ≤ Real.exp (-t ^ 2 * r ^ 2)
      simp only [neg_mul]; gcongr; /-> ⊢ r ≤ tt (ix r).succ -/ exact th hr.le c
    --> c : ¬ix r < 6000  ⊢ 0 ≤ softCoulomb (1 / √(wd (ix s) + vv (3 * a + k))) r
    · exact softCoulomb_nonneg (by positivity) _
lemma mm (p:ℝ) {l x u:ℝ} (a:l ≤ x) (b:x ≤ u) : min (p*l) (p*u) ≤ p*x := by
  rcases le_total 0 p with c|c
  · exact min_le_of_left_le (by nlinarith)
  · exact min_le_of_right_le (by nlinarith)
lemma xb (h:Lo.Facts) (hr:0<r) (hs:0<s) {c:ℝ} (hc:|c| ≤ 1) (e:c=(r^2+s^2-RR 0 a^2)/(2*r*s)) : cross a (ix r) (ix s) ≤  -(yy 0 r*yy a s*c) := by
  have A := yb h 0 hr.le
  --> A : |yy 0 r - ym 0 (ix r)| ≤ yr 0 (ix r)
  have B := yb h a hs.le
  --> B : |yy a s - ym a (ix s)| ≤ yr a (ix s)
  have k (p:ℝ) : p*c ≤ |p| := (le_abs_self _).trans (by rw [abs_mul]; /-> p : ℝ  ⊢ |p| * |c| ≤ |p| -/ exact mul_le_of_le_one_right (abs_nonneg _) hc)
  have E := (k _).trans ((abs_mul _ _).trans_le (mul_le_mul A (ab B) (abs_nonneg _) ((abs_nonneg _).trans A)))
  --> E : (yy 0 r - ym 0 (ix r)) * yy a s * c ≤ yr 0 (ix r) * (|ym a (ix s)| + yr a (ix s))
  have F := (k _).trans ((abs_mul _ _).trans_le (mul_le_mul_of_nonneg_left B (abs_nonneg (ym 0 (ix r)))))
  --> F : ym 0 (ix r) * (yy a s - ym a (ix s)) * c ≤ |ym 0 (ix r)| * yr a (ix s)
  simp only [cross]
  refine (sub_le_sub_right (?_ : _  ≤  -(ym 0 (ix r)*ym a (ix s))*c) _).trans (by linarith)
  generalize -(ym 0 (ix r)*ym a (ix s))=p
  --> p : ℝ
  --> ⊢ (if 0 < ix r ∧ 0 < ix s ∧ ix r < 6000 ∧ ix s < 6000 then max (-|p|) (min (min (p * (tt (ix r) ^ 2 + tt (ix s) ^ 2 - RR 0 a ^ 2)) (p * (tt (ix r + 1) ^ 2 + tt (ix s + 1) ^ 2 - RR 0 a ^ 2)) / (2 * tt (ix r) * tt (ix s))) (min (p * (tt (ix r) ^ 2 + tt (ix s) ^ 2 - RR 0 a ^ 2)) (p * (tt (ix r + 1) ^ 2 + tt (ix s + 1) ^ 2 - RR 0 a ^ 2)) / (2 * tt (ix r + 1) * tt (ix s + 1)))) else -|p|) ≤ p * c
  have K : -|p| ≤ p*c := by have := k (-p); rw [abs_neg] at this; /-> this : -p * c ≤ |p| -/ linarith
  split_ifs with d
  swap; /-> d : ¬(0 < ix r ∧ 0 < ix s ∧ ix r < 6000 ∧ ix s < 6000)  ⊢ -|p| ≤ p * c -/ exact K
  --> d : 0 < ix r ∧ 0 < ix s ∧ ix r < 6000 ∧ ix s < 6000
  --> ⊢ max (-|p|) (min (min (p * (tt (ix r) ^ 2 + tt (ix s) ^ 2 - RR 0 a ^ 2)) (p * (tt (ix r + 1) ^ 2 + tt (ix s + 1) ^ 2 - RR 0 a ^ 2)) / (2 * tt (ix r) * tt (ix s))) (min (p * (tt (ix r) ^ 2 + tt (ix s) ^ 2 - RR 0 a ^ 2)) (p * (tt (ix r + 1) ^ 2 + tt (ix s + 1) ^ 2 - RR 0 a ^ 2)) / (2 * tt (ix r + 1) * tt (ix s + 1)))) ≤ p * c
  obtain ⟨a1,a2,a3,a4⟩ := d
  --> a1 : 0 < ix r;  a2 : 0 < ix s;  a3 : ix r < 6000;  a4 : ix s < 6000
  have := tp a1; have := tp a2; have := tl hr.le; have := tl hs.le; have := th hr.le a3; have := th hs.le a4; have := t0 (ix r+1)
  --> this✝⁵ : 0 < tt (ix r);  this✝⁴ : 0 < tt (ix s);  this✝³ : tt (ix r) ≤ r;  this✝² : tt (ix s) ≤ s
  --> this✝¹ : r ≤ tt (ix r + 1);  this✝ : s ≤ tt (ix s + 1);  this : 0 ≤ tt (ix r + 1)
  refine max_le K ?_
  --> ⊢ min … … ≤ p * c
  rw [e,min_comm]; simp only [div_eq_mul_inv]
  --> ⊢ min (… * (2 * tt (ix r + 1) * tt (ix s + 1))⁻¹) (… * (2 * tt (ix r) * tt (ix s))⁻¹) ≤ p * ((r ^ 2 + s ^ 2 - RR 0 a ^ 2) * (2 * r * s)⁻¹)
  refine (mm _ (x:=(2*r*s)⁻¹) (by gcongr) (by gcongr)).trans ?_
  --> ⊢ … * (2 * r * s)⁻¹ ≤ …
  rw [←mul_assoc]
  --> ⊢ … ≤ p * (r ^ 2 + s ^ 2 - RR 0 a ^ 2) * (2 * r * s)⁻¹
  exact mul_le_mul_of_nonneg_right (mm _ (by gcongr) (by gcongr)) (by positivity)
lemma rr (a b) : RR a b=‖nu a-nu b‖ := by
  by_cases e:a=b
  --> e : a = b
  · simp [RR,e]
  --> e : ¬a = b
  · simp [RR,e,EuclideanSpace.norm_eq,nu,sum_range_succ,Fin.sum_univ_three]
def nn (x:Space) (a:ℕ) (k:Fin 3) := (x-nu a) k/‖x-nu a‖
def cs (x:Space) (a b:ℕ) := ∑ k,nn x a k*nn x b k
lemma cse (x a b) : cs x a b=inner ℝ (x-nu a) (x-nu b)/(‖x-nu a‖*‖x-nu b‖) := by
  simp only [cs,nn,PiLp.inner_apply,Fin.sum_univ_three,RCLike.inner_apply,conj_trivial]; /-> ⊢ (x - nu a).ofLp 0 / ‖x - nu a‖ * ((x - nu b).ofLp 0 / ‖x - nu b‖) + (x - nu a).ofLp 1 / ‖x - nu a‖ * ((x - nu b).ofLp 1 / ‖x - nu b‖) + (x - nu a).ofLp 2 / ‖x - nu a‖ * ((x - nu b).ofLp 2 / ‖x - nu b‖) = ((x - nu b).ofLp 0 * (x - nu a).ofLp 0 + (x - nu b).ofLp 1 * (x - nu a).ofLp 1 + (x - nu b).ofLp 2 * (x - nu a).ofLp 2) / (‖x - nu a‖ * ‖x - nu b‖) -/ ring
lemma tri (x:Space) (a b) : RR a b ≤ ‖x-nu a‖+‖x-nu b‖ := by simpa only [rr,dist_eq_norm] using dist_triangle_left (nu a) (nu b) x
def fl (r:ℝ) : ℕ := if ix r<1620 then 0 else 1
lemma pair (h:Lo.Facts) {x:Space} (p:∀ a,0<‖x-nu a‖) (a) (ha:a<4) (n:a≠0) : mn a (fl ‖x-nu a‖) (ix ‖x-nu 0‖) ≤ pt a (ix ‖x-nu 0‖) ‖x-nu a‖+2*(-(yy 0 ‖x-nu 0‖*yy a ‖x-nu a‖*cs x 0 a))/(2*(1-ch (ix ‖x-nu 0‖))) := by
  have e : ‖(x-nu 0)-(x-nu a)‖=RR 0 a := by rw [rr,sub_sub_sub_cancel_left,norm_sub_rev]
  have t := abs_le.1 ((abs_norm_sub_norm_le _ _).trans_eq e)
  --> t : -RR 0 a ≤ ‖x - nu 0‖ - ‖x - nu a‖ ∧ ‖x - nu 0‖ - ‖x - nu a‖ ≤ RR 0 a
  rcases h.2.2.2.2.2.2.2.1 _ (ixl ‖x-nu 0‖) _ (ixl ‖x-nu a‖) a ha with c|⟨c,d⟩|⟨c,d⟩|⟨b,c,d⟩|c
  --> c : a = 0
  · omega
  --> c : ix ‖x - nu 0‖ < 6000;  d : tt (ix ‖x - nu 0‖ + 1) + RR 0 a < tt (ix ‖x - nu a‖)
  · linarith [th (p 0).le c,tl (p a).le]
  --> c : ix ‖x - nu a‖ < 6000;  d : tt (ix ‖x - nu a‖ + 1) + RR 0 a < tt (ix ‖x - nu 0‖)
  · linarith [th (p a).le c,tl (p 0).le]
  --> b : ix ‖x - nu 0‖ < 6000;  c : ix ‖x - nu a‖ < 6000
  --> d : tt (ix ‖x - nu 0‖ + 1) + tt (ix ‖x - nu a‖ + 1) < RR 0 a
  · linarith [th (p a).le c,th (p 0).le b,tri x 0 a]
  --> c : mn a (if ix ‖x - nu a‖ < 1620 then 0 else 1) (ix ‖x - nu 0‖) ≤ part a (ix ‖x - nu 0‖) (ix ‖x - nu a‖) + 2 * cross a (ix ‖x - nu 0‖) (ix ‖x - nu a‖) / (2 * (1 - ch (ix ‖x - nu 0‖)))
  refine c.trans (add_le_add (pb h ha _ (p a)) (div_le_div_of_nonneg_right (mul_le_mul_of_nonneg_left (xb h (p 0) (p a) ?_ ?_) zero_le_two) (dp h _).le))
  --> ⊢ |cs x 0 a| ≤ 1
  · rw [cse]; /-> ⊢ |inner ℝ (x - nu 0) (x - nu a) / (‖x - nu 0‖ * ‖x - nu a‖)| ≤ 1 -/ exact abs_real_inner_div_norm_mul_norm_le_one _ _
  --> ⊢ cs x 0 a = (‖x - nu 0‖ ^ 2 + ‖x - nu a‖ ^ 2 - RR 0 a ^ 2) / (2 * ‖x - nu 0‖ * ‖x - nu a‖)
  · rw [cse,←e,norm_sub_sq_real (x-nu 0)]; /-> ⊢ inner ℝ (x - nu 0) (x - nu a) / (‖x - nu 0‖ * ‖x - nu a‖) = (‖x - nu 0‖ ^ 2 + ‖x - nu a‖ ^ 2 - (‖x - nu 0‖ ^ 2 - 2 * inner ℝ (x - nu 0) (x - nu a) + ‖x - nu a‖ ^ 2)) / (2 * ‖x - nu 0‖ * ‖x - nu a‖) -/ ring
lemma far (h:Lo.Facts) (x:Space) (a b) (c:a<4∧b<a∧b≠0) : 1620 ≤ ix ‖x-nu a‖ ∨ 1620 ≤ ix ‖x-nu b‖ := by
  have := (h.2.2.2.2.2.2.1 a c.1 b c.2.1).resolve_left c.2.2
  --> this : 5.25 < RR a b
  rw [ixi (norm_nonneg _) (by omega),ixi (norm_nonneg _) (by omega)]
  --> ⊢ tt 1620 ≤ ‖x - nu a‖ ∨ tt 1620 ≤ ‖x - nu b‖
  have t : tt 1620=2.6244 := by norm_num [tt]
  by_contra! k; /-> k : ‖x - nu a‖ < tt 1620 ∧ ‖x - nu b‖ < tt 1620  ⊢ False -/ linarith [tri x a b]
lemma dis (h:Lo.Facts) (x:Space) (a b) (c:a<4∧b<a∧b≠0) : yy a ‖x-nu a‖*yy b ‖x-nu b‖=0 := by
  have z (a r) (ha:a<4) (n:a≠0) (f:1620 ≤ ix r) : yy a r=0 := by
    have k (k) (hk:k∈range 42) (l:ix r<kn k) : cf a k=0 := ((h.2.2.2.2.2.1 a ha k (mem_range.1 hk)).resolve_left n).resolve_left (by omega)
    have A : AA a (ix r)=0 := sum_eq_zero fun j hj=>ite_eq_right_iff.2 fun l=>by simp [k j hj l]
    have B : BB a (ix r)=0 := sum_eq_zero fun j hj=>ite_eq_right_iff.2 fun l=>by simp [k j hj l]
    simp [yy,A,B,cb,n]
  exact mul_eq_zero.2 ((far h x a b c).imp (z _ _ c.1 (by omega)) (z _ _ (by omega) c.2.2))
def VV (x:Space) := ∑ a∈range 4,(sc a (ix ‖x-nu 0‖) ‖x-nu a‖-ZZ a/‖x-nu a‖)+ -(1/√(2*Real.pi*wd (ix ‖x-nu 0‖)))
lemma wv : Weight VV := by
  have k (a) : Weight fun x:Space=>sc a (ix ‖x-nu 0‖) ‖x-nu a‖ := (slowix (fun i x=>sc a i ‖x-nu a‖) (fun i=>by unfold sc; fun_prop) _).weight
  have l (f:ℕ→Space→ℝ) (h:∀ a,Weight (f a)) : Weight fun x=>∑ a∈range 4,(f a x-ZZ a/‖x-nu a‖) := by fun_prop
  exact (l _ k).add (slowix (fun i _=> -(1/√(2*Real.pi*wd i))) (fun _=>by fun_prop) _).weight
lemma tc : Tempered fun x:Space=>ff 4 ‖x-nu 0‖ := by unfold ff; /-> ⊢ Tempered fun x => ∑ k ∈ range 42, cf 4 k * max (tt (kn k) - ‖x - nu 0‖) 0 -/ fun_prop
def gg (x:Space) := hydrogenState zz (0,0,0) (x-nu 0)*ff 4 ‖x-nu 0‖
set_option maxHeartbeats 2000000 in
lemma ob (h:Lo.Facts) (u) (hu:Test u) : ee*∫ x,u x^2 ≤ form₁ VV u u+3*zz^2/8*(∫ x,gg x*u x)^2 := by
  refine onebody (nu 0) h.2.1 tc wv hu (fun k=>WeakDeriv.sum (range 4) fun a _=>WeakDeriv.radial (g:=ff a) (g':=fun r=>BB a (ix r)) (nu a) (Set.countable_range tt) (by unfold ff; fun_prop) (fun r p n=>fd h a p.le n) (by unfold ff; fun_prop) (slowix (fun i _=>BB a i) (fun _=>by fun_prop) _).weight k) ?_
  have A : ∀ᵐ x:Space,∀ a,x≠nu a := ae_all_iff.2 fun a=>volume.ae_ne _
  have B : ∀ᵐ x:Space,∀ i,x∉Metric.sphere (nu 0) (tt i) := ae_all_iff.2 fun i=>measure_eq_zero_iff_ae_notMem.1 (Measure.addHaar_sphere _ _ _)
  filter_upwards [A,B] with x A B
  --> x : Space;  A : ∀ (a : ℕ), x ≠ nu a;  B : ∀ (i : ℕ), x ∉ Metric.sphere (nu 0) (tt i)  ⊢ (long)
  have p (a) : 0<‖x-nu a‖ := norm_pos_iff.2 (sub_ne_zero.2 (A a))
  have C := cbd h (p 0).le
  --> C : ff 4 ‖x - nu 0‖ ^ 2 ≤ ch (ix ‖x - nu 0‖)  ⊢ (long)
  refine ⟨C.trans_lt (c1 h _),?_⟩
  have d (k) : pd (unit k) (fun x=>ff 4 ‖x-nu 0‖) x=BB 4 (ix ‖x-nu 0‖)*nn x 0 k := by
    rw [pd_comp (f:=fun x=>‖x-nu 0‖) (fd h 4 (p 0).le fun ⟨i,e⟩=>B i (mem_sphere_iff_norm.2 e.symm)) (DifferentiableAt.norm ℝ (by fun_prop) (sub_ne_zero.2 (A 0))),pd_norm k (A 0)]; /-> ⊢ BB 4 (ix ‖x - nu 0‖) * ((x.ofLp k - (nu 0).ofLp k) / ‖x - nu 0‖) = BB 4 (ix ‖x - nu 0‖) * nn x 0 k -/ rfl
  have N (a) : cs x a a=1 := by rw [cse,real_inner_self_eq_norm_mul_norm,div_self (mul_pos (p a) (p a)).ne']
  have Y (k) : 2*(∑ a∈range 4,ff a ‖x-nu a‖/‖x-nu a‖*(x-nu a) k)-ff 4 ‖x-nu 0‖*(BB 4 (ix ‖x-nu 0‖)*nn x 0 k)=∑ a∈range 4,yy a ‖x-nu a‖*nn x a k := by
    simp [sum_range_succ,fe h _ (norm_nonneg _),yy,ca,cb,nn]; ring
  have S (y:ℕ→ℝ) : ∑ k,(∑ a∈range 4,y a*nn x a k)^2=∑ a∈range 4,y a^2*cs x a a+2*(y 0*y 1*cs x 0 1+y 0*y 2*cs x 0 2+y 0*y 3*cs x 0 3+y 2*y 1*cs x 2 1+y 3*y 1*cs x 3 1+y 3*y 2*cs x 3 2) := by
    simp only [cs,sum_range_succ,sum_range_zero,Fin.sum_univ_three]; ring
  have L := div_le_div_of_nonneg_left (a:=∑ k,(∑ a∈range 4,yy a ‖x-nu a‖*nn x a k)^2) (by positivity) (dp h ‖x-nu 0‖) (show _ ≤ 2*(1-ff 4 ‖x-nu 0‖^2) by linarith)
  --> L : (∑ k, (∑ a ∈ range 4, yy a ‖x - nu a‖ * nn x a k) ^ 2) / (2 * (1 - ff 4 ‖x - nu 0‖ ^ 2)) ≤ (∑ k, (∑ a ∈ range 4, yy a ‖x - nu a‖ * nn x a k) ^ 2) / (2 * (1 - ch (ix ‖x - nu 0‖)))
  --> ⊢ (long)
  conv_rhs at L => rw [S]; simp only [N,dis h x 2 1 (by omega),dis h x 3 1 (by omega),dis h x 3 2 (by omega)]
  --> L : … ≤ (∑ x_1 ∈ range 4, yy x_1 ‖x - nu x_1‖ ^ 2 * 1 + 2 * (yy 0 ‖x - nu 0‖ * yy 1 ‖x - nu 1‖ * cs x 0 1 + yy 0 ‖x - nu 0‖ * yy 2 ‖x - nu 2‖ * cs x 0 2 + yy 0 ‖x - nu 0‖ * yy 3 ‖x - nu 3‖ * cs x 0 3 + 0 * cs x 2 1 + 0 * cs x 3 1 + 0 * cs x 3 2)) / (2 * (1 - ch (ix ‖x - nu 0‖)))
  --> ⊢ (long)
  have D (a) (s t:ℝ) : ∑ k,(s+t*((x-nu a) k/‖x-nu a‖)^2)=3*s+t := by
    have := N a
    --> this : cs x a a = 1
    simp only [cs,nn,Fin.sum_univ_three] at this ⊢
    --> this : (x - nu a).ofLp 0 / ‖x - nu a‖ * ((x - nu a).ofLp 0 / ‖x - nu a‖) + (x - nu a).ofLp 1 / ‖x - nu a‖ * ((x - nu a).ofLp 1 / ‖x - nu a‖) + (x - nu a).ofLp 2 / ‖x - nu a‖ * ((x - nu a).ofLp 2 / ‖x - nu a‖) = 1
    --> ⊢ s + t * ((x - nu a).ofLp 0 / ‖x - nu a‖) ^ 2 + (s + t * ((x - nu a).ofLp 1 / ‖x - nu a‖) ^ 2) + (s + t * ((x - nu a).ofLp 2 / ‖x - nu a‖) ^ 2) = 3 * s + t
    linear_combination t*this
  have E (t:ℝ) : ∑ k,(t*nn x 0 k)^2/2=t^2/2 := by
    have := N 0
    --> this : cs x 0 0 = 1
    simp only [cs,Fin.sum_univ_three] at this ⊢
    --> this : nn x 0 0 * nn x 0 0 + nn x 0 1 * nn x 0 1 + nn x 0 2 * nn x 0 2 = 1
    --> ⊢ (t * nn x 0 0) ^ 2 / 2 + (t * nn x 0 1) ^ 2 / 2 + (t * nn x 0 2) ^ 2 / 2 = t ^ 2 / 2
    linear_combination t^2/2*this
  simp only [d,Y,sum_sub_distrib,E]
  --> ⊢ ee ≤ VV x + zz * ff 4 ‖x - nu 0‖ ^ 2 / ‖x - nu 0‖ - zz ^ 2 * ff 4 ‖x - nu 0‖ ^ 2 / 8 + (∑ x_1, ∑ a ∈ range 4, (ff a ‖x - nu a‖ / ‖x - nu a‖ + (BB a (ix ‖x - nu a‖) - ff a ‖x - nu a‖ / ‖x - nu a‖) * ((x - nu a).ofLp x_1 / ‖x - nu a‖) ^ 2) - BB 4 (ix ‖x - nu 0‖) ^ 2 / 2 - ∑ x_1, (∑ a ∈ range 4, yy a ‖x - nu a‖ * nn x a x_1) ^ 2 / (2 * (1 - ff 4 ‖x - nu 0‖ ^ 2)))
  rw [sum_comm,←sum_div]; simp only [D]
  --> ⊢ ee ≤ … + (∑ x_1 ∈ range 4, (3 * (ff x_1 ‖x - nu x_1‖ / ‖x - nu x_1‖) + (BB x_1 (ix ‖x - nu x_1‖) - ff x_1 ‖x - nu x_1‖ / ‖x - nu x_1‖)) - BB 4 (ix ‖x - nu 0‖) ^ 2 / 2 - (∑ i, (∑ a ∈ range 4, yy a ‖x - nu a‖ * nn x a i) ^ 2) / (2 * (1 - ff 4 ‖x - nu 0‖ ^ 2)))
  have f (r) : fl r<2 := by unfold fl; /-> ⊢ (if ix r < 1620 then 0 else 1) < 2 -/ split_ifs <;> omega
  have M := (h.2.2.2.2.2.2.2.2.1 _ (ixl ‖x-nu 0‖) _ (f ‖x-nu 1‖) _ (f ‖x-nu 2‖) _ (f ‖x-nu 3‖)).resolve_left (by
    --> ⊢ ¬fl ‖x - nu 2‖ + fl ‖x - nu 3‖ = 0
    have := far h x 3 2 (by omega)
    --> this : 1620 ≤ ix ‖x - nu 3‖ ∨ 1620 ≤ ix ‖x - nu 2‖
    unfold fl; /-> ⊢ ¬((if ix ‖x - nu 2‖ < 1620 then 0 else 1) + if ix ‖x - nu 3‖ < 1620 then 0 else 1) = 0 -/ split_ifs <;> first | omega | simp)
  --> M : ee ≤ part 0 (ix ‖x - nu 0‖) (ix ‖x - nu 0‖) - 1 / √(2 * Real.pi * wd (ix ‖x - nu 0‖)) - zz ^ 2 * ch (ix ‖x - nu 0‖) / 8 - BB 4 (ix ‖x - nu 0‖) ^ 2 / 2 + mn 1 (fl ‖x - nu 1‖) (ix ‖x - nu 0‖) + mn 2 (fl ‖x - nu 2‖) (ix ‖x - nu 0‖) + mn 3 (fl ‖x - nu 3‖) (ix ‖x - nu 0‖)
  have p0 := pb h (a:=0) (by omega) ‖x-nu 0‖ (p 0)
  --> p0 : part 0 (ix ‖x - nu 0‖) (ix ‖x - nu 0‖) ≤ pt 0 (ix ‖x - nu 0‖) ‖x - nu 0‖
  have p1 := pair h p 1 (by omega) (by omega)
  --> p1 : mn 1 (fl ‖x - nu 1‖) (ix ‖x - nu 0‖) ≤ pt 1 (ix ‖x - nu 0‖) ‖x - nu 1‖ + 2 * -(yy 0 ‖x - nu 0‖ * yy 1 ‖x - nu 1‖ * cs x 0 1) / (2 * (1 - ch (ix ‖x - nu 0‖)))
  have p2 := pair h p 2 (by omega) (by omega)
  --> p2 : mn 2 (fl ‖x - nu 2‖) (ix ‖x - nu 0‖) ≤ pt 2 (ix ‖x - nu 0‖) ‖x - nu 2‖ + 2 * -(yy 0 ‖x - nu 0‖ * yy 2 ‖x - nu 2‖ * cs x 0 2) / (2 * (1 - ch (ix ‖x - nu 0‖)))
  have p3 := pair h p 3 (by omega) (by omega)
  --> p3 : mn 3 (fl ‖x - nu 3‖) (ix ‖x - nu 0‖) ≤ pt 3 (ix ‖x - nu 0‖) ‖x - nu 3‖ + 2 * -(yy 0 ‖x - nu 0‖ * yy 3 ‖x - nu 3‖ * cs x 0 3) / (2 * (1 - ch (ix ‖x - nu 0‖)))
  simp only [pt,ca,cb,if_true,if_false,one_ne_zero,OfNat.ofNat_ne_zero,←fe h 4 (p 0).le] at p0 p1 p2 p3
  --> p0 : … ≤ BB 0 (ix ‖x - nu 0‖) + (2 * ff 0 ‖x - nu 0‖ - ZZ 0 + zz * ff 4 ‖x - nu 0‖ ^ 2) / ‖x - nu 0‖ + sc 0 (ix ‖x - nu 0‖) ‖x - nu 0‖ - yy 0 ‖x - nu 0‖ ^ 2 / (2 * (1 - ch (ix ‖x - nu 0‖)))
  --> p1 : … ≤ BB 1 (ix ‖x - nu 1‖) + (2 * ff 1 ‖x - nu 1‖ - ZZ 1 + zz * (0 + 0 * ‖x - nu 1‖) ^ 2) / ‖x - nu 1‖ + sc 1 (ix ‖x - nu 0‖) ‖x - nu 1‖ - yy 1 ‖x - nu 1‖ ^ 2 / (2 * (1 - ch (ix ‖x - nu 0‖))) + …
  --> p2 : … ≤ BB 2 (ix ‖x - nu 2‖) + (2 * ff 2 ‖x - nu 2‖ - ZZ 2 + zz * (0 + 0 * ‖x - nu 2‖) ^ 2) / ‖x - nu 2‖ + sc 2 (ix ‖x - nu 0‖) ‖x - nu 2‖ - yy 2 ‖x - nu 2‖ ^ 2 / (2 * (1 - ch (ix ‖x - nu 0‖))) + …
  --> p3 : … ≤ BB 3 (ix ‖x - nu 3‖) + (2 * ff 3 ‖x - nu 3‖ - ZZ 3 + zz * (0 + 0 * ‖x - nu 3‖) ^ 2) / ‖x - nu 3‖ + sc 3 (ix ‖x - nu 0‖) ‖x - nu 3‖ - yy 3 ‖x - nu 3‖ ^ 2 / (2 * (1 - ch (ix ‖x - nu 0‖))) + …
  simp only [VV,sum_range_succ,sum_range_zero] at L ⊢
  --> L : (∑ x_1, (0 + yy 0 ‖x - nu 0‖ * nn x 0 x_1 + yy 1 ‖x - nu 1‖ * nn x 1 x_1 + yy 2 ‖x - nu 2‖ * nn x 2 x_1 + yy 3 ‖x - nu 3‖ * nn x 3 x_1) ^ 2) / (2 * (1 - ff 4 ‖x - nu 0‖ ^ 2)) ≤ (0 + yy 0 ‖x - nu 0‖ ^ 2 * 1 + yy 1 ‖x - nu 1‖ ^ 2 * 1 + yy 2 ‖x - nu 2‖ ^ 2 * 1 + yy 3 ‖x - nu 3‖ ^ 2 * 1 + …) / (2 * (1 - ch (ix ‖x - nu 0‖)))
  --> ⊢ (long)
  linear_combination M+p0+p1+p2+p3+L+zz^2/8*C
lemma ons (h:Lo.Facts) : ∀ᵐ x:Config 9,∑ i,VV (x i)+(NR-EC) ≤ (molecule 9 5 nuclei).potential x := by
  filter_upwards [ae_distinct] with x d
  --> x : Config 9;  d : ∀ (i j : Fin 9), i ≠ j → x i ≠ x j
  have O := (onsager_clouds x (w:=fun i=>wd (ix ‖x i-nu 0‖)) (fun i=>(h.2.2.2.1 _ (ixl _)).1) (range 12) qq (fun a=>nu (a/3)) (v:=vv) (fun a ha=>(h.2.2.1 a (mem_range.1 ha)).2)).trans (sum_le_sum fun i _=>sum_le_sum fun j hj=>softCoulomb_le _ (norm_pos_iff.2 (sub_ne_zero.2 (d i j (mem_Iio.1 hj).ne'))))
  --> O : ∑ i, (∑ a ∈ range 12, qq a * softCoulomb (1 / √(wd (ix ‖x i - nu 0‖) + vv a)) ‖x i - nu (a / 3)‖ - 1 / √(2 * Real.pi * wd (ix ‖x i - nu 0‖))) - (∑ a ∈ range 12, ∑ b ∈ range 12, qq a * softCoulomb (1 / √(vv a + vv b)) ‖nu (a / 3) - nu (b / 3)‖ * qq b) / 2 ≤ ∑ i, ∑ i_1 < i, 1 / ‖x i - x i_1‖
  have E : (∑ a∈range 12,∑ b∈range 12,qq a*softCoulomb (1/√(vv a+vv b)) ‖nu (a/3)-nu (b/3)‖*qq b)/2=EC := by simp only [EC,sf,rr,softCoulomb_eq_boys]
  have V (y:Space) : ∑ a∈range 12,qq a*softCoulomb (1/√(wd (ix ‖y-nu 0‖)+vv a)) ‖y-nu (a/3)‖-1/√(2*Real.pi*wd (ix ‖y-nu 0‖))=VV y+∑ a∈range 4,ZZ a/‖y-nu a‖ := by
    simp only [VV,sc,sum_range_succ,sum_range_zero,Nat.reduceDiv,Nat.reduceMul,Nat.reduceAdd]; ring
  simp only [E,V,sum_add_distrib] at O
  --> O : ∑ x_1, VV (x x_1) + ∑ x_1, ∑ a ∈ range 4, ZZ a / ‖x x_1 - nu a‖ - EC ≤ ∑ i, ∑ i_1 < i, 1 / ‖x i - x i_1‖
  have R : nuclearRepulsion (nucleiOf 4 ZZ XX)=NR := nuclearRepulsion_nucleiOf
  simp only [molecule,coulomb,nuc,R,sum_nucleiOf,sum_sub_distrib]
  --> ⊢ ∑ i, VV (x i) + (NR - EC) ≤ ∑ x_1, ∑ j < x_1, 1 / ‖x x_1 - x j‖ - ∑ x_1, ∑ x_2 ∈ range 4, ZZ x_2 / ‖x x_1 - !₂[XX x_2 0, XX x_2 1, XX x_2 2]‖ + NR
  simp only [nu] at O
  --> O : ∑ x_1, VV (x x_1) + ∑ x_1, ∑ a ∈ range 4, ZZ a / ‖x x_1 - !₂[XX a 0, XX a 1, XX a 2]‖ - EC ≤ ∑ i, ∑ i_1 < i, 1 / ‖x i - x i_1‖
  linarith
lemma lower (h:Lo.Facts) : 9*ee-3*zz^2/4-EC+NR ≤ quantity := by
  have R := regular_molecule 9 5 nuclei
  --> R : Regular (molecule 9 5 nuclei)
  refine R.le_groundEnergy_iff.2 fun u hu P=>?_
  --> u : (Fin 9 → Space) → ℝ;  hu : Test u;  P : (molecule 9 5 nuclei).Allowed u
  --> ⊢ (9 * ee - 3 * zz ^ 2 / 4 - EC + NR) * ∫ (x : Fin 9 → Space), u x ^ 2 ≤ (molecule 9 5 nuclei).energy u
  have m : ((0,0,0):ℕ×ℤ×ℕ)∈hydrogenShells 1 := by decide
  have ht := trial_hydrogenState h.2.1 m
  --> ht : Trial (hydrogenState zz (0, 0, 0))
  have t : Trial gg := by unfold gg ff; /-> ⊢ Trial fun x => hydrogenState zz (0, 0, 0) (x - nu 0) * ∑ k ∈ range 42, cf 4 k * max (tt (kn k) - ‖x - nu 0‖) 0 -/ fun_prop
  have n : ∫ x,gg x^2 ≤ 1 := by
    have o := hydrogenState_orthonormal h.2.1 m m
    --> o : ∫ (x : Space), hydrogenState zz (0, 0, 0) x * hydrogenState zz (0, 0, 0) x = if (0, 0, 0) = (0, 0, 0) then 1 else 0
    rw [if_pos rfl,←integral_sub_right_eq_self _ (nu 0)] at o
    --> o : ∫ (x : Space), hydrogenState zz (0, 0, 0) (x - nu 0) * hydrogenState zz (0, 0, 0) (x - nu 0) ∂volume = 1
    refine (integral_mono (by fun_prop) (by fun_prop) fun x=>?_).trans_eq o
    --> x : Space  ⊢ gg x ^ 2 ≤ hydrogenState zz (0, 0, 0) (x - nu 0) * hydrogenState zz (0, 0, 0) (x - nu 0)
    simp only [gg,mul_pow,←sq]
    --> ⊢ hydrogenState zz (0, 0, 0) (x - nu 0) ^ 2 * ff 4 ‖x - nu 0‖ ^ 2 ≤ hydrogenState zz (0, 0, 0) (x - nu 0) ^ 2
    exact mul_le_of_le_one_right (sq_nonneg _) ((cbd h (norm_nonneg _)).trans (c1 h _).le)
  have F (s) := filling_squares (t:=range 1) (w:=fun _=>3*zz^2/8) (f:=fun _=>gg) (e:=ee) s (show 5 ≤ 9 by omega) P hu wv (fun _ _=>t.rapid) (fun _ _=>by positivity) (by simpa only [sum_range_one] using ob h)
  --> F : ∀ (s : ℕ), (↑(spinCount 9 5 s) * ee - ∑ a ∈ range 1, 3 * zz ^ 2 / 8 * ∫ (y : Space), gg y ^ 2) * ∫ (x : Config 9), u x ^ 2 ≤ ∑ i with spin 5 i = s, ((∫ (x : Config 9), gradSqOf i u x) / 2 + ∫ (x : Config 9), VV (x i) * u x ^ 2)
  have S := add_spins (F 0) (F 1)
  --> S : ((↑(spinCount 9 5 0) * ee - ∑ a ∈ range 1, 3 * zz ^ 2 / 8 * ∫ (y : Space), gg y ^ 2) * ∫ (x : Config 9), u x ^ 2) + (↑(spinCount 9 5 1) * ee - ∑ a ∈ range 1, 3 * zz ^ 2 / 8 * ∫ (y : Space), gg y ^ 2) * ∫ (x : Config 9), u x ^ 2 ≤ ∑ i, ((∫ (x : Config 9), gradSqOf i u x) / 2 + ∫ (x : Config 9), VV (x i) * u x ^ 2)
  have w := wv
  --> w : Weight VV
  have W := R.weight
  --> W : Weight (molecule 9 5 nuclei).potential
  have I : ∫ x,(∑ i,VV (x i)*u x^2+(NR-EC)*u x^2) ≤ ∫ x,(molecule 9 5 nuclei).potential x*u x^2 := by
    refine integral_mono_ae (by fun_prop) (by fun_prop) ?_
    --> ⊢ (fun x => …) ≤ᵐ[volume] fun x => …
    filter_upwards [ons h] with x o
    --> x : Fin 9 → Space;  o : ∑ i, VV (x i) + (NR - EC) ≤ (molecule 9 5 nuclei).potential x
    --> ⊢ ∑ i, VV (x i) * u x ^ 2 + (NR - EC) * u x ^ 2 ≤ (molecule 9 5 nuclei).potential x * u x ^ 2
    rw [←sum_mul,←add_mul]; /-> ⊢ (∑ i, VV (x i) + (NR - EC)) * u x ^ 2 ≤ (molecule 9 5 nuclei).potential x * u x ^ 2 -/ gcongr
  rw [integral_add (by fun_prop) (by fun_prop),integral_finsetSum _ (fun _ _=>by fun_prop),integral_const_mul] at I
  --> I : (∑ i, ∫ (a : Fin 9 → Space), VV (a i) * u a ^ 2) + (NR - EC) * ∫ (a : Fin 9 → Space), u a ^ 2 ≤ …
  rw [energy_eq W hu.trial]
  --> ⊢ … ≤ ∑ i, (∫ (x : Config 9), gradSqOf i u x) / (2 * (molecule 9 5 nuclei).mass i) + ∫ (x : Fin 9 → Space), (molecule 9 5 nuclei).potential x * u x ^ 2
  simp only [show ∀ i,(molecule 9 5 nuclei).mass i=1 from fun _=>rfl,mul_one]
  --> ⊢ … ≤ ∑ x, (∫ (x_1 : Config 9), gradSqOf x u x_1) / 2 + …
  norm_num [spinCount,sum_add_distrib] at S
  --> S : ((5 * ee - …) * ∫ (x : Config 9), u x ^ 2) + (4 * ee - …) * ∫ (x : Config 9), u x ^ 2 ≤ ∑ x, (∫ (x_1 : Config 9), gradSqOf x u x_1) / 2 + ∑ x, ∫ (x_1 : Config 9), VV (x_1 x) * u x_1 ^ 2
  have K := mul_le_mul_of_nonneg_left n (show 0 ≤ zz^2*∫ x,u x^2 by positivity)
  --> K : (zz ^ 2 * ∫ (x : Fin 9 → Space), u x ^ 2) * ∫ (x : Space), gg x ^ 2 ≤ (zz ^ 2 * ∫ (x : Fin 9 → Space), u x ^ 2) * 1
  linarith
end My
end
end

-- Module Main
theorem Facts.Up (h : _root_.Facts) : Up.Facts :=
  ⟨h.1, h.2.1, h.2.2.1, trivial⟩
theorem Facts.Lo (h : _root_.Facts) : Lo.Facts := …  -- left out, as it's much like another proof
section
theorem main : Facts → Claim (-38.0849) ∧ ¬Claim (-30.542) :=
  fun h => ⟨le_trans h.Lo.2.2.2.2.2.2.2.2.2.1 (My.lower h.Lo), not_le.2 (My.upper h.Up)⟩
end
```
